# PO: electron repulsion: bounds proved in Lean

## Problem

I want rigorous lower and upper bounds on the electrons' repulsion energy in the ground state of PO with its nuclei 2.838 bohr apart. That is the mean of 1/rᵢⱼ summed over the pairs of electrons, in hartree. The Hamiltonian is the nonrelativistic Coulomb one, with fixed point nuclei, whose positions the Lean file below gives in bohr. If the lowest level is degenerate, I want the least value over its real wave functions.

## Result

The exact value is between 0.0 and 346.3026.

## The claim in Lean 4

```lean
import Mathlib

open MeasureTheory

abbrev Space := EuclideanSpace ℝ (Fin 3)

/-- `N` quantum particles: their masses, their potential energy, and a condition on their wave function. -/
structure Particles (N : ℕ) where
  mass : Fin N → ℝ
  potential : (Fin N → Space) → ℝ
  Allowed : ((Fin N → Space) → ℝ) → Prop

def Particles.IsState {N : ℕ} (S : Particles N) (ψ : (Fin N → Space) → ℝ) : Prop :=
  ContDiff ℝ (⊤ : ℕ∞) ψ ∧ HasCompactSupport ψ ∧ S.Allowed ψ ∧ ∫ x, ψ x ^ 2 = 1

noncomputable def kinetic {N : ℕ} (mass : Fin N → ℝ) (ψ : (Fin N → Space) → ℝ)
    (x : Fin N → Space) : ℝ :=
  ∑ i, ∑ k, fderiv ℝ ψ x (Pi.single i (EuclideanSpace.single k 1)) ^ 2 / (2 * mass i)

noncomputable def Particles.energy {N : ℕ} (S : Particles N) (ψ : (Fin N → Space) → ℝ) : ℝ :=
  ∫ x, (kinetic S.mass ψ x + S.potential x * ψ x ^ 2)

noncomputable def Particles.groundEnergy {N : ℕ} (S : Particles N) : ℝ :=
  sInf (S.energy '' {ψ | S.IsState ψ})

/-- The Pauli principle for electrons, of which the first `up` have spin up and the rest spin down. -/
def Pauli {N : ℕ} (up : ℕ) (ψ : (Fin N → Space) → ℝ) : Prop :=
  ∀ i j : Fin N, i ≠ j → (i.val < up ↔ j.val < up) → ∀ x, ψ (x ∘ Equiv.swap i j) = -ψ x

/-- The Coulomb energy of electrons at `x`, among nuclei given as (charge, position). -/
noncomputable def coulomb {N : ℕ} (nuclei : List (ℝ × Space)) (x : Fin N → Space) : ℝ :=
  ∑ i, ((∑ j ∈ Finset.Iio i, 1 / ‖x i - x j‖) - (nuclei.map fun n => n.1 / ‖x i - n.2‖).sum)

/-- The Coulomb repulsion of the nuclei, with each pair counted once. -/
noncomputable def nuclearRepulsion : List (ℝ × Space) → ℝ
  | [] => 0
  | n :: rest => (rest.map fun m => n.1 * m.1 / ‖n.2 - m.2‖).sum + nuclearRepulsion rest

/-- `N` electrons, `up` of them with spin up, among fixed nuclei. -/
noncomputable def molecule (N up : ℕ) (nuclei : List (ℝ × Space)) : Particles N where
  mass _ := 1
  potential x := coulomb nuclei x + nuclearRepulsion nuclei
  Allowed := Pauli up

/-- The same particles, with a further condition on their wave function. -/
def Particles.restrict {N : ℕ} (S : Particles N) (P : ((Fin N → Space) → ℝ) → Prop) : Particles N :=
  { S with Allowed := fun ψ => S.Allowed ψ ∧ P ψ }

/-- The same particles, with `V` added to their potential energy. -/
def Particles.perturb {N : ℕ} (S : Particles N) (V : (Fin N → Space) → ℝ) : Particles N :=
  { S with potential := fun x => S.potential x + V x }

/-- The energy levels, by the min-max principle. They are counted from 0, with multiplicity. -/
noncomputable def Particles.level {N : ℕ} (S : Particles N) (k : ℕ) : ℝ :=
  sInf {E | ∃ ψ : Fin (k + 1) → (Fin N → Space) → ℝ, ∀ c : Fin (k + 1) → ℝ, ∑ a, c a ^ 2 = 1 →
    S.IsState (∑ a, c a • ψ a) ∧ S.energy (∑ a, c a • ψ a) ≤ E}

noncomputable def mean {N : ℕ} (f ψ : (Fin N → Space) → ℝ) : ℝ :=
  ∫ x, f x * ψ x ^ 2

/-- The value of `A` in the ground state, or its least value if there are several: the lower limit of
`A ψ` as the energy of `ψ` tends to the lowest. -/
noncomputable def Particles.groundValue {N : ℕ} (S : Particles N) (A : ((Fin N → Space) → ℝ) → ℝ) : ℝ :=
  sSup {a | ∃ ε > 0, ∀ ψ, S.IsState ψ → S.energy ψ ≤ S.groundEnergy + ε → a ≤ A ψ}

/-- The sum of `g` of the distance over the pairs of electrons, with each pair counted once. -/
noncomputable def pairSum {N : ℕ} (g : ℝ → ℝ) (x : Fin N → Space) : ℝ :=
  ∑ i, ∑ j ∈ Finset.Iio i, g ‖x i - x j‖

noncomputable def nuclei : List (ℝ × Space) :=
  [(15, !₂[0, 0, -0.987]), (8, !₂[0, 0, 1.851])]

noncomputable def quantity : ℝ :=
  (molecule 23 12 nuclei).groundValue (mean (pairSum fun r => 1 / r))

def Claim (bound : ℝ) : Prop :=
  bound ≤ quantity
```

## Numerical facts

These assertions were checked in ball arithmetic. The proof assumes them, as the proposition `Facts` about exact real numbers, with their definitions in the namespace `Numerics`. A body of `...` stands for an array in the certificate.

```python
# Left out here: 102 repetitive lines, which define qm_gauss_derivative, qm_gauss_coefficient, qm_boys_down, qm_hermite_coulomb, qm_cell, qm_below_gaussian, qm_below_shell, qm_below_soft, qm_below_power, qm_below_poles, qm_expansion, qm_product and more.

def VV(p:Nat,q:Nat,z:Real)->Real:
    return 2*pi/(ex(p)+ex(q))*sum(EE(p,q,0,t0)*sum(EE(p,q,1,t1)*sum(EE(p,q,2,t2)*qm_hermite_coulomb(ex(p)+ex(q),t0,t1,t2,PC(p,q,0)-0,PC(p,q,1)-0,PC(p,q,2)-z) for t2 in range(an(p,2)+an(q,2)+1)) for t1 in range(an(p,1)+an(q,1)+1)) for t0 in range(an(p,0)+an(q,0)+1))
# Left out here: 26 repetitive lines, which define GG, W0, U0, D0, W1, U1, D1, GT.

assert sum((D0(p,q)+D1(p,q))*(TT(p,q)/2-(15*VV(p,q,-0.987)+8*VV(p,q,1.851))) for p in range(52) for q in range(52))+sum(((D0(p,q)+D1(p,q))*(D0(r,s)+D1(r,s))-D0(p,s)*D0(q,r)-D1(p,s)*D1(q,r))*GT(max(p,q),min(p,q),max(r,s),min(r,s)) for p in range(52) for q in range(52) for r in range(52) for s in range(52))/2 < -457.723
def FF(z:Real)->Real:
    return 1/arcsin(sqrt(z))
def FC(l:Real,h:Real)->Real:
    return sqrt(h) if l<0.01 else h/arcsin(sqrt(l))
def gr(i:Nat)->Real:
    return real(i)/100003
assert all(0.5535*(15*FC(gr(i),gr(i+1))+8*FC(1-gr(i+1),1-gr(i)))+0.1532<=6.2402+4.5*gr(i) for i in range(100003))
```

The certificate's arrays, by value or by size: ex: 52; ce: 52 × 3; an: 52 × 3; co: 2 × 52 × 52.

## Proof

Comments that start with `-->` or `/->` are Lean's own output: what is new in the first goal and its hypotheses before the next tactic, apart from very long entries. In them, … is a subterm that hasn't changed since that goal or hypothesis was last shown.

```lean
-- Left out here: 1377 repetitive declarations (Config, unit, unitOf, …, cB).
section
open QM Numerics Finset
noncomputable section
def vv (y:Space) : ℝ := -(15*(1/‖y-cA‖)+8*(1/‖y-cB‖))
@[fun_prop] lemma wv : Weight vv := by unfold vv; fun_prop
lemma ve (y:Space) : -(nuclei.map fun n => n.1/‖y-n.2‖).sum=vv y := by
  simp [nuclei,vv,cA,cB,div_eq_mul_inv]
def bb (p:ℕ) := gto (ex p) (.toLp 2 fun k => ce p k) (fun k => an p k)
lemma upp (h:N.Facts) : (molecule 23 12 nuclei).groundEnergy<nuclearRepulsion nuclei+(-457.723) := by
  obtain ⟨e,w0,w1,E,-⟩ := h
  --> e : ∀ p < 52, 0 < ex p;  w0 : ∀ i < 12, 0 < W0 i i;  w1 : ∀ i < 11, 0 < W1 i i
  --> E : ∑ p ∈ range 52, ∑ q ∈ range 52, (D0 p q + D1 p q) * (TT p q / 2 - (15 * VV p q (-0.987) + 8 * VV p q 1.851)) + (∑ p ∈ range 52, ∑ q ∈ range 52, ∑ r ∈ range 52, ∑ s ∈ range 52, ((D0 p q + D1 p q) * (D0 r s + D1 r s) - D0 p s * D0 q r - D1 p s * D1 q r) * GT (max p q) (min p q) (max r s) (min r s)) / 2 < -457.723
  have t : ∀p<52,Trial (bb p) := fun p hp => by
    --> p : ℕ;  hp : p < 52  ⊢ Trial (bb p)
    have := e p hp
    --> this : 0 < ex p
    unfold bb; /-> ⊢ Trial (gto (ex p) (WithLp.toLp 2 fun k => ce p ↑k) fun k => an p ↑k) -/ fun_prop (disch := assumption)
  have ee {p q} (hp:p∈range 52) (hq:q∈range 52) := add_pos (e p (mem_range.1 hp)) (e q (mem_range.1 hq))
  --> ee : ∀ {p q : ℕ}, p ∈ range 52 → q ∈ range 52 → 0 < ex p + ex q
  have s : ∀p<52,∀q<52,∫y,bb p y*bb q y=SS p q := fun p hp q hq => by
    --> p : ℕ;  hp : p < 52;  q : ℕ;  hq : q < 52  ⊢ ∫ (y : Space), bb p y * bb q y = SS p q
    unfold bb SS
    --> ⊢ ∫ (y : Space), gto (ex p) (WithLp.toLp 2 fun k => ce p ↑k) (fun k => an p ↑k) y * gto (ex q) (WithLp.toLp 2 fun k => ce q ↑k) (fun k => an q ↑k) y = ∏ k ∈ range 3, qm_overlap (ex p) (ce p k) (an p k) (ex q) (ce q k) (an q k)
    rw [gto_overlap (add_pos (e p hp) (e q hq)),prod_range]
  have a := orbitals_of_gramSchmidt (n:=12) (U:=U0) t SS (co 0) W0 s (fun _ _ _ _ => by rw [W0]) (fun _ _ => by rw [U0]) w0
  --> a : Orbitals 12 (combine 52 bb U0)
  have b := orbitals_of_gramSchmidt (n:=11) (U:=U1) t SS (co 1) W1 s (fun _ _ _ _ => by rw [W1]) (fun _ _ => by rw [U1]) w1
  --> b : Orbitals 11 (combine 52 bb U1)
  obtain ⟨x,y,z⟩ := occupy_spec (N:=23) a b rfl
  --> x : Trial (occupy 23 12 (combine 52 bb U0) (combine 52 bb U1))
  --> y : Pauli 12 (occupy 23 12 (combine 52 bb U0) (combine 52 bb U1))
  --> z : ∫ (x : Config 23), occupy 23 12 (combine 52 bb U0) (combine 52 bb U1) x ^ 2 = 1
  apply (regular_molecule 23 12 nuclei).groundEnergy_lt ((smoothable_pauli 12).admits x y)
  --> ⊢ (molecule 23 12 nuclei).energy (occupy 23 12 (combine 52 bb U0) (combine 52 bb U1)) < (nuclearRepulsion nuclei + -457.723) * ∫ (x : Config 23), occupy 23 12 (combine 52 bb U0) (combine 52 bb U1) x ^ 2
  rw [z,mul_one,←form_self,(elements_molecule 23 12 nuclei).density (P:=D0) (Q:=D1) t a b rfl (fun _ _=>rfl) (fun _ _=>rfl),add_assoc,add_lt_add_iff_left]
  --> ⊢ ∑ p ∈ range 52, ∑ q ∈ range 52, (D0 p q + D1 p q) * form₁ (fun y => -(List.map (fun n => n.1 / ‖y - n.2‖) nuclei).sum) (bb p) (bb q) + (∑ p ∈ range 52, ∑ q ∈ range 52, ∑ r ∈ range 52, ∑ s ∈ range 52, ((D0 p q + D1 p q) * (D0 r s + D1 r s) - D0 p s * D0 q r - D1 p s * D1 q r) * ∫ (y : Space) (z : Space), (bb p * bb q) y * (bb r * bb s) z / ‖y - z‖) / 2 < -457.723
  refine lt_of_eq_of_lt (congrArg₂ (fun a b:ℝ=>a+b/2) ?_ ?_) E
  --> ⊢ … = ∑ p ∈ range 52, ∑ q ∈ range 52, (D0 p q + D1 p q) * (TT p q / 2 - (15 * VV p q (-0.987) + 8 * VV p q 1.851))
  · refine sum_congr rfl fun p hp=>sum_congr rfl fun q hq=>congrArg _ ?_
    --> p : ℕ;  hp : p ∈ range 52;  q : ℕ;  hq : q ∈ range 52  ⊢ … = TT p q / 2 - …
    have tp := t p (mem_range.1 hp)
    --> tp : Trial (bb p)
    have tq := t q (mem_range.1 hq)
    --> tq : Trial (bb q)
    have v (z:ℝ) : ∫y:Space,1/‖y-!₂[0,0,z]‖*(bb p y*bb q y)=VV p q z := by
      unfold bb
      --> ⊢ ∫ (y : Space), 1 / ‖y - !₂[0, 0, z]‖ * (gto (ex p) (WithLp.toLp 2 fun k => ce p ↑k) (fun k => an p ↑k) y * gto (ex q) (WithLp.toLp 2 fun k => ce q ↑k) (fun k => an q ↑k) y) = VV p q z
      rw [gto_coulomb (ee hp hq)]; simp only [hermiteCoulomb_eq]; rfl
    have k : ∑k,∫y,pd (unit k) (bb p) y*pd (unit k) (bb q) y=TT p q := by
      simp only [bb,gto_slopes (ee hp hq),TT,sum_range,prod_range,Fin.val_inj]
    simp only [ve]
    --> ⊢ form₁ (fun y => vv y) (bb p) (bb q) = TT p q / 2 - (15 * VV p q (-0.987) + 8 * VV p q 1.851)
    rw [form₁_eq wv tp tq,←k,←v,←v]
    --> ⊢ ∑ k, (∫ (x : Space), pd (unit k) (bb p) x * pd (unit k) (bb q) x) / 2 + ∫ (x : Space), vv x * (bb p x * bb q x) = (∑ k, ∫ (y : Space), pd (unit k) (bb p) y * pd (unit k) (bb q) y) / 2 - ((15 * ∫ (y : Space), 1 / ‖y - !₂[0, 0, -0.987]‖ * (bb p y * bb q y)) + 8 * ∫ (y : Space), 1 / ‖y - !₂[0, 0, 1.851]‖ * (bb p y * bb q y))
    simp only [vv,neg_mul,add_mul,mul_assoc,integral_neg]
    --> ⊢ … + -∫ (a : Space), 15 * (1 / ‖a - cA‖ * (bb p a * bb q a)) + 8 * (1 / ‖a - cB‖ * (bb p a * bb q a)) = …
    rw [integral_add (by fun_prop) (by fun_prop)]
    --> ⊢ … + -((∫ (a : Space), …) + ∫ (a : Space), …) = …
    simp only [integral_const_mul,sum_div,cA,cB]
    --> ⊢ … + -((15 * ∫ (a : Space), 1 / ‖a - !₂[0, 0, -0.987]‖ * (bb p a * bb q a)) + 8 * ∫ (a : Space), 1 / ‖a - !₂[0, 0, 1.851]‖ * (bb p a * bb q a)) = ∑ i, (∫ (y : Space), pd (unit i) (bb p) y * pd (unit i) (bb q) y) / 2 - …
    ring
  --> ⊢ ∑ p ∈ range 52, … = ∑ p ∈ range 52, ∑ q ∈ range 52, ∑ r ∈ range 52, ∑ s ∈ range 52, ((D0 p q + D1 p q) * (D0 r s + D1 r s) - D0 p s * D0 q r - D1 p s * D1 q r) * GT (max p q) (min p q) (max r s) (min r s)
  · refine sum_congr rfl fun p hp=>sum_congr rfl fun q hq=>sum_congr rfl fun r hr=>sum_congr rfl fun s hs=>congrArg _ ?_
    --> p : ℕ;  hp : p ∈ range 52;  q : ℕ;  hq : q ∈ range 52;  r : ℕ;  hr : r ∈ range 52;  s : ℕ
    --> hs : s ∈ range 52
    --> ⊢ ∫ (y : Space) (z : Space), (bb p * bb q) y * (bb r * bb s) z / ‖y - z‖ = GT (max p q) (min p q) (max r s) (min r s)
    have m (p q) : bb p*bb q=bb (max p q)*bb (min p q) := by
      rcases le_total p q with h|h <;> simp [h,mul_comm]
    rw [m p q,m r s,GT,if_pos ⟨min_le_max,min_le_max⟩]
    --> ⊢ ∫ (y : Space) (z : Space), (bb (max p q) * bb (min p q)) y * (bb (max r s) * bb (min r s)) z / ‖y - z‖ = GG (max p q) (min p q) (max r s) (min r s)
    simp only [bb,Pi.mul_apply]
    --> ⊢ ∫ (y : Space) (z : Space), gto (ex (max p q)) (WithLp.toLp 2 fun k => ce (max p q) ↑k) (fun k => an (max p q) ↑k) y * gto (ex (min p q)) (WithLp.toLp 2 fun k => ce (min p q) ↑k) (fun k => an (min p q) ↑k) y * (gto (ex (max r s)) (WithLp.toLp 2 fun k => ce (max r s) ↑k) (fun k => an (max r s) ↑k) z * gto (ex (min r s)) (WithLp.toLp 2 fun k => ce (min r s) ↑k) (fun k => an (min r s) ↑k) z) / ‖y - z‖ = …
    rw [gto_repulsion (ee (max_rec' _ hp hq) (min_rec' _ hp hq)) (ee (max_rec' _ hr hs) (min_rec' _ hr hs))]; simp only [hermiteCoulomb_eq]; rfl
lemma cel {t l h r:ℝ} (a:l≤Real.sin t^2) (b:Real.sin t^2≤h) (c:|t|≤0.5535*r) : Real.sin t^2/r≤0.5535*FC l h := by
  have h0 := (sq_nonneg _).trans b
  --> h0 : 0 ≤ h
  have : 0≤FC l h ∧ Real.sin t^2≤FC l h*|t| := by
    unfold FC; split_ifs with q
    --> q : l < 1e-2  ⊢ 0 ≤ √h ∧ Real.sin t ^ 2 ≤ √h * |t|
    · refine ⟨by positivity,?_⟩
      --> ⊢ Real.sin t ^ 2 ≤ √h * |t|
      rw [←sq_abs,sq]
      --> ⊢ |Real.sin t| * |Real.sin t| ≤ √h * |t|
      exact mul_le_mul (Real.abs_le_sqrt b) Real.abs_sin_le_abs (by positivity) (by positivity)
    --> q : ¬l < 1e-2  ⊢ 0 ≤ h / Real.arcsin √l ∧ Real.sin t ^ 2 ≤ h / Real.arcsin √l * |t|
    · have p : 0<Real.arcsin √l := Real.arcsin_pos.2 (Real.sqrt_pos.2 (by linarith))
      have : Real.arcsin √l≤|t| := by
        rcases le_or_gt (Real.pi/2) |t| with w|w
        --> w : Real.pi / 2 ≤ |t|
        · exact (Real.arcsin_le_pi_div_two _).trans w
        --> w : |t| < Real.pi / 2
        · have := abs_nonneg t
          --> this : 0 ≤ |t|
          rw [Real.arcsin_le_iff_le_sin' ⟨by linarith,w⟩,←Real.abs_sin_eq_sin_abs_of_abs_le_pi (by linarith),←Real.sqrt_sq_eq_abs]
          --> ⊢ √l ≤ √(Real.sin t ^ 2)
          exact Real.sqrt_le_sqrt a
      refine ⟨by positivity,b.trans ?_⟩
      --> ⊢ h ≤ h / Real.arcsin √l * |t|
      rw [div_mul_eq_mul_div,le_div_iff₀ p]; /-> ⊢ h * Real.arcsin √l ≤ h * |t| -/ gcongr
  apply div_le_of_le_mul₀ (by linarith [abs_nonneg t]) (by linarith)
  --> ⊢ Real.sin t ^ 2 ≤ 0.5535 * FC l h * r
  nlinarith
def kk : ℝ := Real.pi*1000/5676
lemma kb : 0<kk ∧ kk≤0.5535 := by
  unfold kk
  --> ⊢ 0 < Real.pi * 1000 / 5676 ∧ Real.pi * 1000 / 5676 ≤ 0.5535
  exact ⟨by positivity,by linarith [Real.pi_lt_d6]⟩
def th (y:Space) := kk*(y 2+0.987)
def xc (y:Space) := Real.cos (th y)
def xs (y:Space) := Real.sin (th y)
lemma cs (y) : xc y^2+xs y^2=1 := Real.cos_sq_add_sin_sq _
@[fun_prop] lemma tc : Tempered xc := by unfold xc th; /-> ⊢ Tempered fun y => Real.cos (kk * (y.ofLp 2 + 0.987)) -/ fun_prop
@[fun_prop] lemma ts : Tempered xs := by unfold xs th; /-> ⊢ Tempered fun y => Real.sin (kk * (y.ofLp 2 + 0.987)) -/ fun_prop
lemma pw (h:N.Facts) (y:Space) : 15*(xs y^2/‖y-cA‖)+8*(xc y^2/‖y-cB‖)+0.1532≤6.2402+4.5*xs y^2 := by
  have c := cs y
  --> c : xc y ^ 2 + xs y ^ 2 = 1
  obtain ⟨i,hi,l,u⟩ := exists_mesh_cell (m:=100003) (x:=xs y^2) gr (by norm_num) ⟨by simp [gr,sq_nonneg],by unfold gr; push_cast; /-> ⊢ xs y ^ 2 ≤ 100003 / 100003 -/ nlinarith⟩
  --> i : ℕ;  hi : i < 100003;  l : gr i ≤ xs y ^ 2;  u : xs y ^ 2 ≤ gr (i + 1)
  have d (c:Space) : |kk*(y 2-c 2)|≤0.5535*‖y-c‖ := by
    rw [abs_mul,abs_of_pos kb.1]
    --> ⊢ kk * |y.ofLp 2 - c.ofLp 2| ≤ 0.5535 * ‖y - c‖
    exact mul_le_mul kb.2 (PiLp.norm_apply_le (y-c) 2) (abs_nonneg _) (by norm_num)
  have a : Real.sin (kk*(y 2-cA 2))^2=xs y^2 := by simp [xs,th,cA]
  have b : Real.sin (kk*(y 2-cB 2))^2=xc y^2 := by
    rw [show kk*(y 2-cB 2)=th y-Real.pi/2 by simp [cB,th,kk]; ring,Real.sin_sub_pi_div_two,neg_sq,xc]
  have p := cel (l:=gr i) (h:=gr (i+1)) (by linarith) (by linarith) (d cA)
  --> p : Real.sin (kk * (y.ofLp 2 - cA.ofLp 2)) ^ 2 / ‖y - cA‖ ≤ 0.5535 * FC (gr i) (gr (i + 1))
  have q := cel (h:=1-gr i) (l:=1-gr (i+1)) (by linarith) (by linarith) (d cB)
  --> q : Real.sin (kk * (y.ofLp 2 - cB.ofLp 2)) ^ 2 / ‖y - cB‖ ≤ 0.5535 * FC (1 - gr (i + 1)) (1 - gr i)
  rw [a] at p; rw [b] at q
  --> p : xs y ^ 2 / ‖y - cA‖ ≤ 0.5535 * FC (gr i) (gr (i + 1))
  --> q : xc y ^ 2 / ‖y - cB‖ ≤ 0.5535 * FC (1 - gr (i + 1)) (1 - gr i)
  linarith [h.2.2.2.2.1 i hi]
lemma gg (y) : gradSq xc y+gradSq xs y=kk^2 := by
  have d : DifferentiableAt ℝ th y := by unfold th; /-> ⊢ DifferentiableAt ℝ (fun y => kk * (y.ofLp 2 + 0.987)) y -/ fun_prop
  have e (k) : pd (unit k) th y=kk*(if 2=k then 1 else 0) := by
    unfold th
    --> ⊢ pd (unit k) (fun y => kk * (y.ofLp 2 + 0.987)) y = kk * if 2 = k then 1 else 0
    rw [pd_const_mul,pd_add (by fun_prop) (by fun_prop),pd_const,pd_coord,add_zero]
  unfold gradSq xc xs
  --> ⊢ ∑ k, pd (unit k) (fun y => Real.cos (th y)) y ^ 2 + ∑ k, pd (unit k) (fun y => Real.sin (th y)) y ^ 2 = kk ^ 2
  simp only [pd_comp (Real.hasDerivAt_cos _) d,pd_comp (Real.hasDerivAt_sin _) d,e]
  --> ⊢ ∑ x, (-Real.sin (th y) * (kk * if 2 = x then 1 else 0)) ^ 2 + ∑ x, (Real.cos (th y) * (kk * if 2 = x then 1 else 0)) ^ 2 = kk ^ 2
  simp [Fin.sum_univ_three]
  --> ⊢ (Real.sin (th y) * kk) ^ 2 + (Real.cos (th y) * kk) ^ 2 = kk ^ 2
  linear_combination kk^2*Real.cos_sq_add_sin_sq (th y)
lemma loc (h:N.Facts) {u:Space→ℝ} (hu:Test u) :
    form₁ (fun x=> -15/‖x-cA‖) (fun x=>xc x*u x) (fun x=>xc x*u x)+12.5*(∫x,(xc x*u x)^2)+
    form₁ (fun x=> -8/‖x-cB‖) (fun x=>xs x*u x) (fun x=>xs x*u x)+8*(∫x,(xs x*u x)^2)≤form₁ vv u u+(6.2402+12.5)*∫x,u x^2 := by
  have t := hu.trial
  --> t : Trial u
  have I := ims_form₁ (V:=fun _=>0) (by fun_prop) univ (χ:=![xc,xs]) (by simp [Fin.forall_fin_two,tc,ts]) (by simpa using cs) t
  --> I : (∑ a, form₁ (fun x => 0) (fun x => ![xc, xs] a x * u x) fun x => ![xc, xs] a x * u x) = form₁ (fun x => 0 + ∑ a, gradSq (![xc, xs] a) x / 2) u u
  simp only [Fin.sum_univ_two,Matrix.cons_val_zero,Matrix.cons_val_one,←add_div,gg,zero_add] at I
  --> I : ((form₁ (fun x => 0) (fun x => xc x * u x) fun x => xc x * u x) + form₁ (fun x => 0) (fun x => xs x * u x) fun x => xs x * u x) = form₁ (fun x => kk ^ 2 / 2) u u
  have J : ∫x,(-15/‖x-cA‖*(xc x*u x)^2+12.5*(xc x*u x)^2+ -8/‖x-cB‖*(xs x*u x)^2+8*(xs x*u x)^2+kk^2/2*u x^2)≤∫x,(vv x*u x^2+(6.2402+12.5)*u x^2) := by
    refine integral_mono (by fun_prop) (by fun_prop) fun x=>?_
    --> x : Space
    --> ⊢ -15 / ‖x - cA‖ * (xc x * u x) ^ 2 + 12.5 * (xc x * u x) ^ 2 + -8 / ‖x - cB‖ * (xs x * u x) ^ 2 + 8 * (xs x * u x) ^ 2 + kk ^ 2 / 2 * u x ^ 2 ≤ vv x * u x ^ 2 + (6.2402 + 12.5) * u x ^ 2
    have k : kk^2/2≤0.1532 := by nlinarith [kb.1,kb.2]
    simp only [vv]
    --> ⊢ … ≤ -(15 * (1 / ‖x - cA‖) + 8 * (1 / ‖x - cB‖)) * u x ^ 2 + (6.2402 + 12.5) * u x ^ 2
    linear_combination u x^2*pw h x+u x^2*k+u x^2*(12.5-15/‖x-cA‖-8/‖x-cB‖)*cs x
  repeat rw [integral_add (by fun_prop) (by fun_prop)] at J
  --> J : ((((∫ (a : Space), -15 / ‖a - cA‖ * (xc a * u a) ^ 2) + ∫ (a : Space), 12.5 * (xc a * u a) ^ 2) + ∫ (a : Space), -8 / ‖a - cB‖ * (xs a * u a) ^ 2) + ∫ (a : Space), 8 * (xs a * u a) ^ 2) + ∫ (a : Space), kk ^ 2 / 2 * u a ^ 2 ≤ (∫ (a : Space), vv a * u a ^ 2) + ∫ (a : Space), (6.2402 + 12.5) * u a ^ 2
  iterate 3 rw [form₁_self (by fun_prop) (by fun_prop)] at I
  --> I : ((∫ (x : Space), gradSq (fun x => xc x * u x) x) / 2 + ∫ (x : Space), 0 * (xc x * u x) ^ 2) + ((∫ (x : Space), gradSq (fun x => xs x * u x) x) / 2 + ∫ (x : Space), 0 * (xs x * u x) ^ 2) = (∫ (x : Space), gradSq u x) / 2 + ∫ (x : Space), kk ^ 2 / 2 * u x ^ 2
  iterate 3 rw [form₁_self (by fun_prop) (by fun_prop)]
  --> ⊢ (((∫ (x : Space), gradSq (fun x => xc x * u x) x) / 2 + ∫ (x : Space), -15 / ‖x - cA‖ * (xc x * u x) ^ 2) + …) + ((∫ (x : Space), gradSq (fun x => xs x * u x) x) / 2 + ∫ (x : Space), -8 / ‖x - cB‖ * (xs x * u x) ^ 2) + 8 * ∫ (x : Space), (xs x * u x) ^ 2 ≤ ((∫ (x : Space), gradSq u x) / 2 + ∫ (x : Space), vv x * u x ^ 2) + …
  simp only [integral_const_mul] at I J
  --> I : (… + 0 * ∫ (a : Space), (xc a * u a) ^ 2) + (… + 0 * ∫ (a : Space), (xs a * u a) ^ 2) = (∫ (x : Space), gradSq u x) / 2 + kk ^ 2 / 2 * ∫ (a : Space), u a ^ 2
  --> J : (((… + 12.5 * ∫ (a : Space), (xc a * u a) ^ 2) + …) + 8 * ∫ (a : Space), (xs a * u a) ^ 2) + kk ^ 2 / 2 * ∫ (a : Space), u a ^ 2 ≤ (∫ (a : Space), vv a * u a ^ 2) + (6.2402 + 12.5) * ∫ (a : Space), u a ^ 2
  linarith
def ff (χ:Space→ℝ) (Z:ℝ) (c:Space) (q:ℕ×ℤ×ℕ) (x:Space) := hydrogenState Z q (x-c)*χ x
lemma fp {χ Z q n} (c) (t:Tempered χ) (b:∀x,χ x^2≤1) (z:0<Z) (h:q∈hydrogenShells n) : Rapid (ff χ Z c q) ∧ ∫x,ff χ Z c q x^2≤1 := by
  have a := trial_hydrogenState z h
  --> a : Trial (hydrogenState Z q)
  have o := hydrogenState_orthonormal z h h
  --> o : ∫ (x : Space), hydrogenState Z q x * hydrogenState Z q x = if q = q then 1 else 0
  unfold ff
  --> ⊢ (Rapid fun x => hydrogenState Z q (x - c) * χ x) ∧ ∫ (x : Space), (hydrogenState Z q (x - c) * χ x) ^ 2 ≤ 1
  generalize hydrogenState Z q=g at *
  --> g : Space → ℝ;  a : Trial g;  o : ∫ (x : Space), g x * g x = if q = q then 1 else 0
  --> ⊢ (Rapid fun x => g (x - c) * χ x) ∧ ∫ (x : Space), (g (x - c) * χ x) ^ 2 ≤ 1
  have a' : Trial fun x=>g (x-c) := by first | fun_prop | exact?
  rw [if_pos rfl,←integral_sub_right_eq_self _ c] at o
  --> o : ∫ (x : Space), g (x - c) * g (x - c) ∂volume = 1
  refine ⟨by fun_prop,le_of_le_of_eq (integral_mono (by fun_prop) (by fun_prop) fun x=>?_) o⟩
  --> x : Space  ⊢ (g (x - c) * χ x) ^ 2 ≤ g (x - c) * g (x - c)
  dsimp only
  linear_combination g (x-c)^2*b x
lemma fil (h:N.Facts) {ψ:Config 23→ℝ} (t:Test ψ) (p:Pauli 12 ψ) (s) :
    (spinCount 23 12 s*(-(6.2402+12.5))-186.5)*(∫x,ψ x^2)≤∑i with spin 12 i=s,((∫x,gradSqOf i ψ x)/2+∫x,vv (x i)*ψ x^2) := by
  let T := (hydrogenShells 2).disjSum (hydrogenShells 1)
  let W (Z n) (q:ℕ×ℤ×ℕ) := bohrLevel Z n-bohrLevel Z (q.2.2+q.1)
  let w := Sum.elim (W 15 2) (W 8 1)
  let f := Sum.elim (ff xc 15 cA) (ff xs 8 cB)
  have F : ∀a∈T,Rapid (f a) ∧ ∫x,f a x^2≤1 := by
    rintro (a|a) m
    --> a : ℕ × ℤ × ℕ;  m : Sum.inl a ∈ T  ⊢ Rapid (f (Sum.inl a)) ∧ ∫ (x : Space), f (Sum.inl a) x ^ 2 ≤ 1
    · exact fp cA tc (fun x=>by nlinarith [cs x]) (by norm_num) (inl_mem_disjSum.1 m)
    --> a : ℕ × ℤ × ℕ;  m : Sum.inr a ∈ T  ⊢ Rapid (f (Sum.inr a)) ∧ ∫ (x : Space), f (Sum.inr a) x ^ 2 ≤ 1
    · exact fp cB ts (fun x=>by nlinarith [cs x]) (by norm_num) (inr_mem_disjSum.1 m)
  have P (Z n q) (z:0<Z) (m:q∈hydrogenShells n) : 0≤W Z n q := by
    have := (mem_filter.1 m).2.2.le
    --> this : q.2.2 + q.1 ≤ n
    simp only [W,bohrLevel,sub_nonneg]; /-> ⊢ -(Z / (↑(q.2.2 + q.1) + 1)) ^ 2 / 2 ≤ -(Z / (↑n + 1)) ^ 2 / 2 -/ gcongr
  have Q : ∀a∈T,0≤w a := by
    rintro (a|a) m
    --> a : ℕ × ℤ × ℕ;  m : Sum.inl a ∈ T  ⊢ 0 ≤ w (Sum.inl a)
    · exact P _ _ _ (by norm_num) (inl_mem_disjSum.1 m)
    --> a : ℕ × ℤ × ℕ;  m : Sum.inr a ∈ T  ⊢ 0 ≤ w (Sum.inr a)
    · exact P _ _ _ (by norm_num) (inr_mem_disjSum.1 m)
  refine le_trans ?_ (filling_squares (e:=-(6.2402+12.5)) s (by norm_num) p t wv (fun a m=>(F a m).1) Q fun u hu=>?_)
  --> ⊢ … ≤ (↑(spinCount 23 12 s) * -(6.2402 + 12.5) - ∑ a ∈ T, w a * ∫ (y : Space), f a y ^ 2) * ∫ (x : Config 23), ψ x ^ 2
  · refine mul_le_mul_of_nonneg_right (sub_le_sub_left ?_ _) (by positivity)
    --> ⊢ ∑ a ∈ T, w a * ∫ (y : Space), f a y ^ 2 ≤ 186.5
    refine (sum_le_sum fun a m=>mul_le_of_le_one_right (Q a m) (F a m).2).trans ?_
    --> ⊢ ∑ i ∈ T, w i ≤ 186.5
    simp only [T,sum_disjSum,sum_hydrogenShells]
    --> ⊢ ∑ l ∈ range 2, ∑ k ∈ range (2 * l + 1), ∑ j ∈ range (2 - l), w (Sum.inl (l, ↑k - ↑l, j)) + ∑ l ∈ range 1, ∑ k ∈ range (2 * l + 1), ∑ j ∈ range (1 - l), w (Sum.inr (l, ↑k - ↑l, j)) ≤ 186.5
    norm_num [w,W,sum_range_succ,bohrLevel]
  --> u : Space → ℝ;  hu : Test u
  --> ⊢ -(6.2402 + 12.5) * ∫ (y : Space), u y ^ 2 ≤ form₁ vv u u + ∑ a ∈ T, w a * (∫ (y : Space), f a y * u y) ^ 2
  · have a := hydrogen_shells (Z:=15) (by norm_num) cA 2 (hu.smooth_mul (g:=xc) (by unfold xc th; /-> ⊢ ContDiff ℝ ↑⊤ fun y => Real.cos (kk * (y.ofLp 2 + 0.987)) -/ fun_prop))
    --> a : (bohrLevel 15 2 * ∫ (x : Space), (xc x * u x) ^ 2) - ∑ q ∈ hydrogenShells 2, (bohrLevel 15 2 - bohrLevel 15 (q.2.2 + q.1)) * (∫ (x : Space), hydrogenState 15 q (x - cA) * (xc x * u x)) ^ 2 ≤ form₁ (fun x => -15 / ‖x - cA‖) (fun x => xc x * u x) fun x => xc x * u x
    have b := hydrogen_shells (Z:=8) (by norm_num) cB 1 (hu.smooth_mul (g:=xs) (by unfold xs th; /-> ⊢ ContDiff ℝ ↑⊤ fun y => Real.sin (kk * (y.ofLp 2 + 0.987)) -/ fun_prop))
    --> b : (bohrLevel 8 1 * ∫ (x : Space), (xs x * u x) ^ 2) - ∑ q ∈ hydrogenShells 1, (bohrLevel 8 1 - bohrLevel 8 (q.2.2 + q.1)) * (∫ (x : Space), hydrogenState 8 q (x - cB) * (xs x * u x)) ^ 2 ≤ form₁ (fun x => -8 / ‖x - cB‖) (fun x => xs x * u x) fun x => xs x * u x
    have c : bohrLevel 15 2= -12.5 := by norm_num [bohrLevel]
    have d : bohrLevel 8 1= -8 := by norm_num [bohrLevel]
    simp only [T,sum_disjSum,w,W,f,Sum.elim_inl,Sum.elim_inr,ff,mul_assoc,c,d] at a b ⊢
    --> a : (-12.5 * ∫ (x : Space), (xc x * u x) ^ 2) - ∑ x ∈ hydrogenShells 2, (-12.5 - bohrLevel 15 (x.2.2 + x.1)) * (∫ (x_1 : Space), hydrogenState 15 x (x_1 - cA) * (xc x_1 * u x_1)) ^ 2 ≤ …
    --> b : (-8 * ∫ (x : Space), (xs x * u x) ^ 2) - ∑ x ∈ hydrogenShells 1, (-8 - bohrLevel 8 (x.2.2 + x.1)) * (∫ (x_1 : Space), hydrogenState 8 x (x_1 - cB) * (xs x_1 * u x_1)) ^ 2 ≤ …
    --> ⊢ … ≤ form₁ vv u u + (∑ x ∈ hydrogenShells 2, (-12.5 - bohrLevel 15 (x.2.2 + x.1)) * (∫ (y : Space), hydrogenState 15 x (y - cA) * (xc y * u y)) ^ 2 + ∑ x ∈ hydrogenShells 1, (-8 - bohrLevel 8 (x.2.2 + x.1)) * (∫ (y : Space), hydrogenState 8 x (y - cB) * (xs y * u y)) ^ 2)
    linarith [loc h hu]
lemma enc (h:N.Facts) : quantity∈Set.Icc 0 (346.3026-0.0005) := by
  apply (regular_molecule 23 12 nuclei).groundValue_mem
  --> ⊢ ∀ᶠ (ψ : Config 23 → ℝ) in nearGround (molecule 23 12 nuclei), mean (pairSum fun r => 1 / r) ψ ∈ Set.Icc 0 (346.3026 - 5e-4)
  filter_upwards [nearGround_state (upp h)] with ψ ⟨⟨a,b,p,n⟩,e⟩
  --> ψ : Config 23 → ℝ;  a : ContDiff ℝ (↑⊤) ψ;  b : HasCompactSupport ψ
  --> p : (molecule 23 12 nuclei).Allowed ψ;  n : ∫ (x : Fin 23 → Space), ψ x ^ 2 = 1
  --> e : (molecule 23 12 nuclei).energy ψ < nuclearRepulsion nuclei + -457.723
  have t : Test ψ := ⟨a,b⟩
  have tt := t.trial
  --> tt : Trial ψ
  refine ⟨by unfold mean pairSum; positivity,?_⟩
  --> ⊢ mean (pairSum fun r => 1 / r) ψ ≤ 346.3026 - 5e-4
  have L := add_spins (fil h t p 0) (fil h t p 1)
  --> L : ((↑(spinCount 23 12 0) * -(6.2402 + 12.5) - 186.5) * ∫ (x : Config 23), ψ x ^ 2) + (↑(spinCount 23 12 1) * -(6.2402 + 12.5) - 186.5) * ∫ (x : Config 23), ψ x ^ 2 ≤ ∑ i, ((∫ (x : Config 23), gradSqOf i ψ x) / 2 + ∫ (x : Config 23), vv (x i) * ψ x ^ 2)
  rw [energy_eq (regular_molecule 23 12 nuclei).weight tt] at e
  --> e : ∑ i, (∫ (x : Config 23), gradSqOf i ψ x) / (2 * (molecule 23 12 nuclei).mass i) + ∫ (x : Fin 23 → Space), (molecule 23 12 nuclei).potential x * ψ x ^ 2 < nuclearRepulsion nuclei + -457.723
  have v (x) : (molecule 23 12 nuclei).potential x*ψ x^2=pairSum (fun r=>1/r) x*ψ x^2+∑i,vv (x i)*ψ x^2+nuclearRepulsion nuclei*ψ x^2 := by
    simp only [molecule,coulomb,pairSum,←ve,←sum_mul,sum_sub_distrib,sum_neg_distrib]; /-> ⊢ (∑ x_1, ∑ j < x_1, 1 / ‖x x_1 - x j‖ - ∑ x_1, (List.map (fun n => n.1 / ‖x x_1 - n.2‖) nuclei).sum + nuclearRepulsion nuclei) * ψ x ^ 2 = (∑ x_1, ∑ j < x_1, 1 / ‖x x_1 - x j‖) * ψ x ^ 2 + (-∑ x_1, (List.map (fun n => n.1 / ‖x x_1 - n.2‖) nuclei).sum) * ψ x ^ 2 + nuclearRepulsion nuclei * ψ x ^ 2 -/ ring
  simp only [v] at e
  --> e : … + ∫ (x : Fin 23 → Space), pairSum (fun r => 1 / r) x * ψ x ^ 2 + ∑ i, vv (x i) * ψ x ^ 2 + nuclearRepulsion nuclei * ψ x ^ 2 < nuclearRepulsion nuclei + -457.723
  rw [integral_add (by unfold pairSum vv; fun_prop) (by fun_prop),integral_add (by unfold pairSum; fun_prop) (by unfold vv; fun_prop),integral_finsetSum _ (fun _ _=>by unfold vv; fun_prop),integral_const_mul,n] at e
  --> e : … + (((∫ (a : Fin 23 → Space), pairSum (fun r => 1 / r) a * ψ a ^ 2) + ∑ i, ∫ (a : Fin 23 → Space), vv (a i) * ψ a ^ 2) + nuclearRepulsion nuclei * 1) < nuclearRepulsion nuclei + -457.723
  simp only [molecule,mul_one] at e
  --> e : ∑ x, (∫ (x_1 : Config 23), gradSqOf x ψ x_1) / 2 + (… + nuclearRepulsion nuclei) < nuclearRepulsion nuclei + -457.723
  rw [n,sum_add_distrib] at L
  --> L : … * 1 + … * 1 ≤ ∑ x, (∫ (x_1 : Config 23), gradSqOf x ψ x_1) / 2 + ∑ x, ∫ (x_1 : Config 23), vv (x_1 x) * ψ x_1 ^ 2
  norm_num [spinCount] at L
  --> L : -(4020123 / 5000) ≤ …
  unfold mean
  --> ⊢ ∫ (x : Fin 23 → Space), pairSum (fun r => 1 / r) x * ψ x ^ 2 ≤ 346.3026 - 5e-4
  linarith
end
theorem main : Facts → Claim (0.0) ∧ ¬Claim (346.3026) := fun h => by
  --> ⊢ Claim 0.0 ∧ ¬Claim 346.3026
  obtain ⟨a,b⟩ := enc h.N
  --> a : 0 ≤ quantity;  b : quantity ≤ 346.3026 - 5e-4
  unfold Claim
  --> ⊢ 0.0 ≤ quantity ∧ ¬346.3026 ≤ quantity
  constructor <;> linarith
end
```
